# Ionisation energy of Be₂BH₃: bounds proved in Lean

## Problem

I want rigorous lower and upper bounds on the ionisation energy of the molecule Be₂BH₃ (SMILES [BeH][BH][BeH]), in hartree. That is the ground-state energy with 15 electrons minus that with 16, at the same positions of the nuclei. The Hamiltonian is the nonrelativistic Coulomb one, with fixed point nuclei, and each energy includes their repulsion. The Lean file below gives their positions in bohr. Each energy is the infimum over states of every spin.

## Result

The exact value is between -0.000002 and 16.93051.

## The claim in Lean 4

```lean
import Mathlib

open MeasureTheory

abbrev Space := EuclideanSpace ℝ (Fin 3)

/-- `N` quantum particles: their masses, their potential energy, and a condition on their wave function. -/
structure Particles (N : ℕ) where
  mass : Fin N → ℝ
  potential : (Fin N → Space) → ℝ
  Allowed : ((Fin N → Space) → ℝ) → Prop

def Particles.IsState {N : ℕ} (S : Particles N) (ψ : (Fin N → Space) → ℝ) : Prop :=
  ContDiff ℝ (⊤ : ℕ∞) ψ ∧ HasCompactSupport ψ ∧ S.Allowed ψ ∧ ∫ x, ψ x ^ 2 = 1

noncomputable def kinetic {N : ℕ} (mass : Fin N → ℝ) (ψ : (Fin N → Space) → ℝ)
    (x : Fin N → Space) : ℝ :=
  ∑ i, ∑ k, fderiv ℝ ψ x (Pi.single i (EuclideanSpace.single k 1)) ^ 2 / (2 * mass i)

noncomputable def Particles.energy {N : ℕ} (S : Particles N) (ψ : (Fin N → Space) → ℝ) : ℝ :=
  ∫ x, (kinetic S.mass ψ x + S.potential x * ψ x ^ 2)

noncomputable def Particles.groundEnergy {N : ℕ} (S : Particles N) : ℝ :=
  sInf (S.energy '' {ψ | S.IsState ψ})

/-- The Pauli principle for electrons, of which the first `up` have spin up and the rest spin down. -/
def Pauli {N : ℕ} (up : ℕ) (ψ : (Fin N → Space) → ℝ) : Prop :=
  ∀ i j : Fin N, i ≠ j → (i.val < up ↔ j.val < up) → ∀ x, ψ (x ∘ Equiv.swap i j) = -ψ x

/-- The Coulomb energy of electrons at `x`, among nuclei given as (charge, position). -/
noncomputable def coulomb {N : ℕ} (nuclei : List (ℝ × Space)) (x : Fin N → Space) : ℝ :=
  ∑ i, ((∑ j ∈ Finset.Iio i, 1 / ‖x i - x j‖) - (nuclei.map fun n => n.1 / ‖x i - n.2‖).sum)

/-- The Coulomb repulsion of the nuclei, with each pair counted once. -/
noncomputable def nuclearRepulsion : List (ℝ × Space) → ℝ
  | [] => 0
  | n :: rest => (rest.map fun m => n.1 * m.1 / ‖n.2 - m.2‖).sum + nuclearRepulsion rest

/-- `N` electrons, `up` of them with spin up, among fixed nuclei. -/
noncomputable def molecule (N up : ℕ) (nuclei : List (ℝ × Space)) : Particles N where
  mass _ := 1
  potential x := coulomb nuclei x + nuclearRepulsion nuclei
  Allowed := Pauli up

/-- The same particles, with a further condition on their wave function. -/
def Particles.restrict {N : ℕ} (S : Particles N) (P : ((Fin N → Space) → ℝ) → Prop) : Particles N :=
  { S with Allowed := fun ψ => S.Allowed ψ ∧ P ψ }

/-- The same particles, with `V` added to their potential energy. -/
def Particles.perturb {N : ℕ} (S : Particles N) (V : (Fin N → Space) → ℝ) : Particles N :=
  { S with potential := fun x => S.potential x + V x }

/-- The energy levels, by the min-max principle. They are counted from 0, with multiplicity. -/
noncomputable def Particles.level {N : ℕ} (S : Particles N) (k : ℕ) : ℝ :=
  sInf {E | ∃ ψ : Fin (k + 1) → (Fin N → Space) → ℝ, ∀ c : Fin (k + 1) → ℝ, ∑ a, c a ^ 2 = 1 →
    S.IsState (∑ a, c a • ψ a) ∧ S.energy (∑ a, c a • ψ a) ≤ E}

noncomputable def mean {N : ℕ} (f ψ : (Fin N → Space) → ℝ) : ℝ :=
  ∫ x, f x * ψ x ^ 2

/-- The value of `A` in the ground state, or its least value if there are several: the lower limit of
`A ψ` as the energy of `ψ` tends to the lowest. -/
noncomputable def Particles.groundValue {N : ℕ} (S : Particles N) (A : ((Fin N → Space) → ℝ) → ℝ) : ℝ :=
  sSup {a | ∃ ε > 0, ∀ ψ, S.IsState ψ → S.energy ψ ≤ S.groundEnergy + ε → a ≤ A ψ}

noncomputable def nuclei : List (ℝ × Space) :=
  [(4, !₂[0, 3.169, 0.577]), (5, !₂[0, 0, -0.973]), (4, !₂[0, -3.169, 0.577]),
   (1, !₂[0, 5.398, 1.756]), (1, !₂[0, 0, -3.266]), (1, !₂[0, -5.398, 1.756])]

noncomputable def quantity : ℝ :=
  (molecule 15 8 nuclei).groundEnergy
    - (molecule 16 8 nuclei).groundEnergy

def Claim (bound : ℝ) : Prop :=
  bound ≤ quantity
```

## Numerical facts

These assertions were checked in ball arithmetic. The proof assumes them, as the proposition `Facts` about exact real numbers, with their definitions in the namespace `Numerics`. A body of `...` stands for an array in the certificate.

```python
def qm_choices(n: Nat, up: Nat) -> Nat:
    return n if n <= up else n - up

def qm_swap(a: Nat, b: Nat, i: Nat) -> Nat:
    return b if i == a else a if i == b else i

# The number of permutations of n electrons that keep each one's spin.
def qm_perms(n: Nat, up: Nat) -> Nat:
    return 1 if n == 0 else qm_choices(n, up) * qm_perms(n - 1, up)

# Where the p-th of them sends i.
def qm_perm(n: Nat, up: Nat, p: Nat, i: Nat) -> Nat:
    w = qm_choices(n, up)
    return i if n == 0 else qm_swap(n - 1, n - 1 - p % w, qm_perm(n - 1, up, p // w, i))

def qm_perm_sign(n: Nat, up: Nat, p: Nat) -> Real:
    w = qm_choices(n, up)
    return 1 if n == 0 else (1 if p % w == 0 else -1) * qm_perm_sign(n - 1, up, p // w)

def kk(a: Nat) -> Real: ...
def ll(a: Nat) -> Real: ...
def BB(a: Nat, b: Nat) -> Real: ...
def HH(a: Nat, b: Nat) -> Real: ...
def ZZ(a: Nat) -> Real:
    return (real(4) if a == 0 else real(5) if a == 1 else real(4) if a == 2 else real(1) if a == 3 else real(1) if a == 4 else real(1))
def XX(a: Nat, k: Nat) -> Real:
    return ((real(0) if k == 0 else real(3.169) if k == 1 else real(0.577)) if a == 0 else (real(0) if k == 0 else real(0) if k == 1 else real(-0.973)) if a == 1 else (real(0) if k == 0 else real(-3.169) if k == 1 else real(0.577)) if a == 2 else (real(0) if k == 0 else real(5.398) if k == 1 else real(1.756)) if a == 3 else (real(0) if k == 0 else real(0) if k == 1 else real(-3.266)) if a == 4 else (real(0) if k == 0 else real(-5.398) if k == 1 else real(1.756)))
assert all(0 < kk(a) and 0 < ZZ(a) and sum(HH(b,a) for b in range(6)) <= kk(a) and kk(a)**2/2+sum((kk(a)+kk(b))*BB(a,b) for b in range(6)) <= 16.9305 for a in range(6))
assert all((a == b and 0 <= BB(a,b) and ZZ(b) <= HH(a,b)) or (0 < BB(a,b) and BB(a,b)*exp(ZZ(b)/BB(a,b)-1+ll(a)-ll(b)-kk(a)*sqrt(sum((XX(a,k)-XX(b,k))**2 for k in range(3)))) <= HH(a,b)) for a in range(6) for b in range(6))
```

The certificate's arrays, by value or by size: kk = [4.228758065245782, 5.041293510594009, 4.228735584761007, 2.348750844864959, 2.7014656334279343, 2.3455272300955787]; ll: 6; BB: 6 × 6; HH: 6 × 6.

## Proof

Comments that start with `-->` or `/->` are Lean's own output: what is new in the first goal and its hypotheses before the next tactic, apart from very long entries. In them, … is a subterm that hasn't changed since that goal or hypothesis was last shown.

```lean
-- Left out here: 833 repetitive declarations (Config, unit, unitOf, …, RR).
section
section
open QM Numerics Finset
noncomputable def vv (x:Space) : ℝ := -∑ a∈range 6, ZZ a/‖x-RR a‖
noncomputable def ph (a:ℕ) (x:Space) : ℝ := Real.exp (ll a)*Real.exp (-kk a*‖x-RR a‖)
lemma php (a x) : 0<ph a x := by unfold ph; /-> ⊢ 0 < Real.exp (ll a) * Real.exp (-kk a * ‖x - RR a‖) -/ positivity
@[fun_prop] lemma wv : Weight vv := by unfold vv; fun_prop
lemma pairb (h:A.Facts) (a b) (ha:a<6) (hb:b<6) (x) (hx:x≠RR b) :
 ZZ b/‖x-RR b‖*ph a x ≤ (kk a+kk b)*BB a b*ph a x+HH a b*(ph b x/‖x-RR b‖) := by
 have r:0<‖x-RR b‖ := norm_pos_iff.2 (sub_ne_zero.2 hx)
 have ka := (h.1 a ha).1
 --> ka : 0 < kk a
 have pa := php a x
 --> pa : 0 < ph a x
 have pb := php b x
 --> pb : 0 < ph b x
 suffices (ZZ b-(kk a+kk b)*BB a b*‖x-RR b‖)*ph a x ≤ HH a b*ph b x by
  --> this : (ZZ b - (kk a + kk b) * BB a b * ‖x - RR b‖) * ph a x ≤ HH a b * ph b x
  field_simp; /-> ⊢ ZZ b * ph a x ≤ ‖x - RR b‖ * ph a x * (kk a + kk b) * BB a b + HH a b * ph b x -/ linarith
 rcases h.2.1 a ha b hb with ⟨rfl,p,q⟩|⟨p,q⟩
 --> hb : a < 6;  hx : x ≠ RR a;  r : 0 < ‖x - RR a‖;  pb : 0 < ph a x;  p : 0 ≤ BB a a;  q : ZZ a ≤ HH a a
 --> ⊢ (ZZ a - (kk a + kk a) * BB a a * ‖x - RR a‖) * ph a x ≤ HH a a * ph a x
 · gcongr; /-> ⊢ ZZ a - (kk a + kk a) * BB a a * ‖x - RR a‖ ≤ HH a a -/ exact (sub_le_self _ (by positivity)).trans q
 --> p : 0 < BB a b
 --> q : BB a b * Real.exp (ZZ b / BB a b - 1 + ll a - ll b - kk a * √(∑ k ∈ range 3, (XX a k - XX b k) ^ 2)) ≤ HH a b
 have d : √(∑ k∈range 3,(XX a k-XX b k)^2)=‖RR a-RR b‖ := by
  simp [RR,EuclideanSpace.norm_eq,Fin.sum_univ_three,sum_range_succ]
 rw [d] at q
 --> q : BB a b * Real.exp (ZZ b / BB a b - 1 + ll a - ll b - kk a * ‖RR a - RR b‖) ≤ HH a b
 have t := norm_sub_le_norm_sub_add_norm_sub (RR a) x (RR b)
 --> t : ‖RR a - RR b‖ ≤ ‖RR a - x‖ + ‖x - RR b‖
 rw [norm_sub_rev _ x] at t
 --> t : ‖RR a - RR b‖ ≤ ‖x - RR a‖ + ‖x - RR b‖
 calc _ = BB a b*((ZZ b/BB a b-1-(kk a+kk b)*‖x-RR b‖)+1)*ph a x := by field_simp; /-> ⊢ ZZ b - (kk a + kk b) * BB a b * ‖x - RR b‖ = ZZ b - BB a b - (kk a + kk b) * BB a b * ‖x - RR b‖ + BB a b -/ ring
  _ ≤ BB a b*Real.exp (ZZ b/BB a b-1-(kk a+kk b)*‖x-RR b‖)*ph a x := by grw [Real.add_one_le_exp]
  _ ≤ _ := by
   refine le_trans ?_ (mul_le_mul_of_nonneg_right q pb.le)
   --> ⊢ … ≤ BB a b * Real.exp (ZZ b / BB a b - 1 + ll a - ll b - kk a * ‖RR a - RR b‖) * ph b x
   simp only [ph,mul_assoc,←Real.exp_add]
   --> ⊢ BB a b * Real.exp (ZZ b / BB a b - 1 - (kk a + kk b) * ‖x - RR b‖ + (ll a + -kk a * ‖x - RR a‖)) ≤ BB a b * Real.exp (ZZ b / BB a b - 1 + ll a - ll b - kk a * ‖RR a - RR b‖ + (ll b + -kk b * ‖x - RR b‖))
   exact mul_le_mul_of_nonneg_left (Real.exp_le_exp.2 (by nlinarith)) p.le
lemma super (h:A.Facts) (x) (hx:∀b,x≠RR b) :
 -16.9305*∑ a∈range 6,ph a x ≤ ∑ a∈range 6,(kk a/‖x-RR a‖-kk a^2/2+vv x)*ph a x := by
 have p := sum_le_sum fun a ha => sum_le_sum fun b hb => pairb h a b (mem_range.1 ha) (mem_range.1 hb) x (hx b)
 --> p : ∑ i ∈ range 6, ∑ i_1 ∈ range 6, ZZ i_1 / ‖x - RR i_1‖ * ph i x ≤ ∑ i ∈ range 6, ∑ i_1 ∈ range 6, ((kk i + kk i_1) * BB i i_1 * ph i x + HH i i_1 * (ph i_1 x / ‖x - RR i_1‖))
 simp only [sum_add_distrib] at p
 --> p : … ≤ ∑ x_1 ∈ range 6, ∑ x_2 ∈ range 6, (kk x_1 + kk x_2) * BB x_1 x_2 * ph x_1 x + ∑ x_1 ∈ range 6, ∑ x_2 ∈ range 6, HH x_1 x_2 * (ph x_2 x / ‖x - RR x_2‖)
 rw [sum_comm (f:=fun a b=>HH a b*_)] at p
 --> p : … ≤ … + ∑ y ∈ range 6, ∑ x_1 ∈ range 6, HH x_1 y * (ph y x / ‖x - RR y‖)
 simp only [←sum_mul] at p
 --> p : ∑ x_1 ∈ range 6, (∑ i ∈ range 6, ZZ i / ‖x - RR i‖) * ph x_1 x ≤ ∑ x_1 ∈ range 6, (∑ i ∈ range 6, (kk x_1 + kk i) * BB x_1 i) * ph x_1 x + ∑ x_1 ∈ range 6, (∑ i ∈ range 6, HH i x_1) * (ph x_1 x / ‖x - RR x_1‖)
 rw [←sub_nonneg,←sum_add_distrib,←sum_sub_distrib] at p
 --> p : 0 ≤ ∑ x_1 ∈ range 6, (… + … - (∑ i ∈ range 6, ZZ i / ‖x - RR i‖) * ph x_1 x)
 rw [←sub_nonneg,mul_sum,←sum_sub_distrib]
 --> ⊢ 0 ≤ ∑ x_1 ∈ range 6, ((kk x_1 / ‖x - RR x_1‖ - kk x_1 ^ 2 / 2 + vv x) * ph x_1 x - -16.9305 * ph x_1 x)
 refine p.trans (sum_le_sum fun a ha=>?_)
 --> a : ℕ;  ha : a ∈ range 6
 --> ⊢ (∑ i ∈ range 6, (kk a + kk i) * BB a i) * ph a x + (∑ i ∈ range 6, HH i a) * (ph a x / ‖x - RR a‖) - (∑ i ∈ range 6, ZZ i / ‖x - RR i‖) * ph a x ≤ (kk a / ‖x - RR a‖ - kk a ^ 2 / 2 + vv x) * ph a x - -16.9305 * ph a x
 obtain ⟨-,-,q,r⟩ := h.1 a (mem_range.1 ha)
 --> q : ∑ b ∈ range 6, HH b a ≤ kk a;  r : kk a ^ 2 / 2 + ∑ b ∈ range 6, (kk a + kk b) * BB a b ≤ 16.9305
 have := php a x
 --> this : 0 < ph a x
 unfold vv
 --> ⊢ … ≤ (kk a / ‖x - RR a‖ - kk a ^ 2 / 2 + -∑ a ∈ range 6, ZZ a / ‖x - RR a‖) * ph a x - -16.9305 * ph a x
 linear_combination (ph a x/‖x-RR a‖)*q+ph a x*r
lemma lph (a x) (hx:x≠RR a) : lap (ph a) x=(kk a^2-2*kk a/‖x-RR a‖)*ph a x := by
 have d (c k:ℝ) : deriv (fun r=>c*Real.exp (k*r))=fun r=>(c*k)*Real.exp (k*r) := by
  ext r
  --> r : ℝ  ⊢ deriv (fun r => c * Real.exp (k * r)) r = c * k * Real.exp (k * r)
  exact (((hasDerivAt_id' r).const_mul k).exp.const_mul c).deriv.trans (by ring)
 unfold ph
 --> ⊢ lap (fun x => Real.exp (ll a) * Real.exp (-kk a * ‖x - RR a‖)) x = (kk a ^ 2 - 2 * kk a / ‖x - RR a‖) * (Real.exp (ll a) * Real.exp (-kk a * ‖x - RR a‖))
 rw [lap_of_distance (F:=fun r=>Real.exp (ll a)*Real.exp (-kk a*r)) hx (by fun_prop),d,d]
 --> ⊢ (fun r => Real.exp (ll a) * -kk a * -kk a * Real.exp (-kk a * r)) ‖x - RR a‖ + 2 / ‖x - RR a‖ * (fun r => Real.exp (ll a) * -kk a * Real.exp (-kk a * r)) ‖x - RR a‖ = …
 ring
lemma oneb (h:A.Facts) (u) (hu:Test u) : -16.9305*∫ x,u x^2 ≤ form₁ vv u u := by
 have tp (a) (ha:a∈range 6) : Trial (ph a) := by
  have := (h.1 a (mem_range.1 ha)).1
  --> this : 0 < kk a
  unfold ph; /-> ⊢ Trial fun x => Real.exp (ll a) * Real.exp (-kk a * ‖x - RR a‖) -/ fun_prop (disch:=positivity)
 have tq (a:Fin 6) : Trial (ph a) := tp a (mem_range.2 a.2)
 let p := fun x=>∑ a:Fin 6,ph a x
 have hp:Trial p := by unfold p; /-> ⊢ Trial fun x => ∑ a, ph (↑a) x -/ fun_prop
 have pp (x) : 0<p x := sum_pos (fun a _=>php _ _) univ_nonempty
 obtain ⟨m,m0,hm⟩ := hu.compact.isCompact.exists_forall_le' (f:=p) (by unfold p ph; fun_prop) (fun x _=>pp x)
 --> m : ℝ;  m0 : 0 < m;  hm : ∀ b ∈ tsupport u, m ≤ p b
 obtain ⟨w,hw,e⟩ : ∃w,Trial w ∧ u=fun x=>p x*w x := by
  let z := fun x=>(max (p x) m)⁻¹
  have hz:Tempered z := Tempered.inv (by fun_prop) m0 (fun x=>le_max_right _ _)
  refine ⟨fun x=>z x*u x,by clear_value z; fun_prop,funext fun x=>?_⟩
  --> x : Space  ⊢ u x = p x * (fun x => z x * u x) x
  by_cases c:u x=0
  --> c : u x = 0
  · simp [c]
  --> c : ¬u x = 0
  simp [z,max_eq_left (hm x (subset_tsupport _ c)),(pp x).ne']
 let g := fun x=>p x*(w x*w x)
 have hg:Trial g := by unfold g; /-> ⊢ Trial fun x => p x * (w x * w x) -/ fun_prop
 have G (a:Fin 6) : form₁ vv (ph a) g=∫ x,((kk a/‖x-RR a‖-kk a^2/2+vv x)*ph a x)*g x := by
  refine green₁ [RR a] wv (tq a) hg (by fun_prop) (fun x hx=>?_) (fun x hx=>?_)
  --> x : Space;  hx : x ∉ [RR ↑a]  ⊢ ContDiffAt ℝ 2 (ph ↑a) x
  · have : ContDiffAt ℝ 2 (fun x=>‖x-RR a‖) x := ContDiffAt.norm ℝ (by fun_prop) (by simpa [sub_eq_zero] using hx)
    exact contDiffAt_const.mul (contDiffAt_const.mul this).exp
  --> x : Space;  hx : x ∉ [RR ↑a]
  --> ⊢ -lap (ph ↑a) x / 2 + vv x * ph (↑a) x = (kk ↑a / ‖x - RR ↑a‖ - kk ↑a ^ 2 / 2 + vv x) * ph (↑a) x
  · rw [lph _ _ (by simpa using hx)]; /-> ⊢ -((kk ↑a ^ 2 - 2 * kk ↑a / ‖x - RR ↑a‖) * ph (↑a) x) / 2 + vv x * ph (↑a) x = … -/ ring
 have S := form₁_sum_sum (u:=fun a:Fin 6=>ph a) (w:=fun _:Unit=>g) wv univ {()} (fun _=>1) (fun _=>1) (fun a _=>tq a) (fun _ _=>hg)
 --> S : (form₁ vv (fun x => ∑ i, 1 * ph (↑i) x) fun x => ∑ j ∈ {()}, 1 * g x) = ∑ i, ∑ j ∈ {()}, 1 * form₁ vv (ph ↑i) g * 1
 simp only [one_mul,mul_one,sum_singleton,G] at S
 --> S : (form₁ vv (fun x => ∑ x_1, ph (↑x_1) x) fun x => g x) = ∑ x, ∫ (x_1 : Space), (kk ↑x / ‖x_1 - RR ↑x‖ - kk ↑x ^ 2 / 2 + vv x_1) * ph (↑x) x_1 * g x_1
 trans form₁ vv p g
 --> ⊢ -16.9305 * ∫ (x : Space), u x ^ 2 ≤ form₁ vv p g
 · refine le_trans ?_ S.ge
   --> ⊢ -16.9305 * ∫ (x : Space), u x ^ 2 ≤ ∑ x, ∫ (x_1 : Space), (kk ↑x / ‖x_1 - RR ↑x‖ - kk ↑x ^ 2 / 2 + vv x_1) * ph (↑x) x_1 * g x_1
   rw [←integral_finsetSum _ (fun a _=>by fun_prop),←integral_const_mul]
   --> ⊢ ∫ (a : Space), -16.9305 * u a ^ 2 ≤ ∫ (a : Space), ∑ i, (kk ↑i / ‖a - RR ↑i‖ - kk ↑i ^ 2 / 2 + vv a) * ph (↑i) a * g a
   refine integral_mono_ae (by fun_prop) (by fun_prop) ?_
   --> ⊢ (fun a => -16.9305 * u a ^ 2) ≤ᵐ[volume] fun a => …
   filter_upwards [ae_all_iff.2 fun b=>volume.ae_ne (RR b)] with x hx
   --> x : Space;  hx : ∀ (i : ℕ), x ≠ RR i
   --> ⊢ -16.9305 * u x ^ 2 ≤ ∑ i, (kk ↑i / ‖x - RR ↑i‖ - kk ↑i ^ 2 / 2 + vv x) * ph (↑i) x * g x
   have s := mul_le_mul_of_nonneg_right (super h x hx) (mul_nonneg (pp x).le (mul_self_nonneg (w x)))
   --> s : (-16.9305 * ∑ a ∈ range 6, ph a x) * (p x * (w x * w x)) ≤ (∑ a ∈ range 6, (kk a / ‖x - RR a‖ - kk a ^ 2 / 2 + vv x) * ph a x) * (p x * (w x * w x))
   rw [sum_range,sum_range] at s
   --> s : (-16.9305 * ∑ i, ph (↑i) x) * (p x * (w x * w x)) ≤ (∑ i, (kk ↑i / ‖x - RR ↑i‖ - kk ↑i ^ 2 / 2 + vv x) * ph (↑i) x) * (p x * (w x * w x))
   rw [←sum_mul]
   --> ⊢ -16.9305 * u x ^ 2 ≤ (∑ i, (kk ↑i / ‖x - RR ↑i‖ - kk ↑i ^ 2 / 2 + vv x) * ph (↑i) x) * g x
   refine le_trans (le_of_eq ?_) s
   --> ⊢ -16.9305 * u x ^ 2 = (-16.9305 * ∑ i, ph (↑i) x) * (p x * (w x * w x))
   simp only [e,p]; /-> ⊢ -16.9305 * ((∑ a, ph (↑a) x) * w x) ^ 2 = (-16.9305 * ∑ a, ph (↑a) x) * ((∑ a, ph (↑a) x) * (w x * w x)) -/ ring
 --> ⊢ form₁ vv p g ≤ form₁ vv u u
 · unfold form₁
   --> ⊢ ∫ (x : Space), ∑ k, pd (unit k) p x * pd (unit k) g x / 2 + vv x * (p x * g x) ≤ ∫ (x : Space), ∑ k, pd (unit k) u x * pd (unit k) u x / 2 + vv x * (u x * u x)
   refine integral_mono_ae (by fun_prop) (by fun_prop) ?_
   --> ⊢ (fun x => …) ≤ᵐ[volume] fun x => …
   filter_upwards [hp.ae_differentiableAt,hw.ae_differentiableAt] with x a b
   --> x : Space;  a : DifferentiableAt ℝ p x;  b : DifferentiableAt ℝ w x
   --> ⊢ ∑ k, pd (unit k) p x * pd (unit k) g x / 2 + vv x * (p x * g x) ≤ ∑ k, pd (unit k) u x * pd (unit k) u x / 2 + vv x * (u x * u x)
   simp only [e,g]
   --> ⊢ ∑ x_1, pd (unit x_1) p x * pd (unit x_1) (fun x => p x * (w x * w x)) x / 2 + vv x * (p x * (p x * (w x * w x))) ≤ ∑ x_1, pd (unit x_1) (fun x => p x * w x) x * pd (unit x_1) (fun x => p x * w x) x / 2 + vv x * (p x * w x * (p x * w x))
   refine add_le_add (sum_le_sum fun k _=>?_) (le_of_eq (by ring))
   --> k : Fin 3;  x✝ : k ∈ univ
   --> ⊢ pd (unit k) p x * pd (unit k) (fun x => p x * (w x * w x)) x / 2 ≤ pd (unit k) (fun x => p x * w x) x * pd (unit k) (fun x => p x * w x) x / 2
   rw [pd_mul a b,pd_mul (g:=fun x=>w x*w x) a (b.mul b),pd_mul b b]
   --> ⊢ pd (unit k) p x * (pd (unit k) p x * (w x * w x) + p x * (pd (unit k) w x * w x + w x * pd (unit k) w x)) / 2 ≤ (pd (unit k) p x * w x + p x * pd (unit k) w x) * (pd (unit k) p x * w x + p x * pd (unit k) w x) / 2
   nlinarith [sq_nonneg (p x*pd (unit k) w x)]
end
end

-- Module B
section
section
open QM Finset
noncomputable abbrev MM (n) := molecule n 8 nuclei
lemma reg (n) : QM.Regular (MM n) := regular_molecule _ _ _
lemma een {n} {f:Config n→ℝ} (h:Test f) : (MM n).energy f=∑ i,(∫ x,gradSqOf i f x)/2+∫ x,(MM n).potential x*f x^2 := by
 rw [energy_eq (reg n).weight h.trial]; simp [molecule]
lemma anti (f:Config 16→ℝ) (hf:Test f) (E:ℝ) (hE:AtLeast (MM 16) E)
 (P:∀a b:Fin 16,a≠b→a≠15→b≠15→(a.val<8↔b.val<8)→∀x,f (x∘Equiv.swap a b)= -f x)
 (R:ℝ) (D:∀x,f x≠0→∀i,i≠15→‖x i‖+1≤‖x 15‖) : E*∫ x,f x^2 ≤ (MM 16).energy f := by
 let t : Finset (Fin 16) := {j | 8≤j.val}
 let s (j:Fin 16):ℝ := if j=15 then 1 else -1
 let F (j:Fin 16) (x:Config 16) := f (x∘Equiv.swap j 15)
 have T (j) : Test (F j) := by
  refine ⟨hf.smooth.comp (contDiff_pi.2 fun i=>contDiff_apply ℝ Space _),?_⟩
  --> ⊢ HasCompactSupport (F j)
  exact hf.compact.comp_homeomorph (Homeomorph.piCongrLeft (Y:=fun _=>Space) (Equiv.swap j 15)).symm
 have Z (i j) (n:i≠j) (x:Config 16) (l:‖x i‖≤‖x j‖) : F i x=0 ∧ ∀v,pd v (F i) x=0 := by
  have e : F i=ᶠ[nhds x] fun _=>0 := by
   filter_upwards [(isOpen_lt (f:=fun y:Config 16=>‖y i‖) (g:=fun y=>‖y j‖+1) (by fun_prop) (by fun_prop)).mem_nhds (show ‖x i‖<‖x j‖+1 by linarith)] with y hy
   --> y : Config 16;  hy : ‖y i‖ < ‖y j‖ + 1  ⊢ F i y = 0
   by_contra c
   --> c : ¬F i y = 0  ⊢ False
   have := D _ c (Equiv.swap i 15 j) (by clear * - n; /-> ⊢ (Equiv.swap i 15) j ≠ 15 -/ grind)
   --> this : ‖(y ∘ ⇑(Equiv.swap i 15)) ((Equiv.swap i 15) j)‖ + 1 ≤ ‖(y ∘ ⇑(Equiv.swap i 15)) 15‖
   simp at this hy; /-> this : ‖y j‖ + 1 ≤ ‖y i‖ -/ linarith
  --> e : F i =ᶠ[nhds x] fun x => 0
  exact ⟨e.eq_of_nhds,fun v=>by simp [pd,e.fderiv_eq]⟩
 have K (G:Fin 16→Fin 16→ℝ) (c) (d:∀i,G i i=c) (o:∀i j,i≠j→G i j=0) : ∑i∈t,∑j∈t,s i*G i j*s j=8*c := by
  trans ∑i∈t,c
  --> ⊢ ∑ i ∈ t, ∑ j ∈ t, s i * G i j * s j = ∑ i ∈ t, c
  · refine sum_congr rfl fun i hi=>?_
    --> i : Fin 16;  hi : i ∈ t  ⊢ ∑ j ∈ t, s i * G i j * s j = c
    rw [sum_eq_single_of_mem i hi (fun j _ n=>by simp [o i j n.symm]),d]
    --> ⊢ s i * c * s i = c
    unfold s; /-> ⊢ ((if i = 15 then 1 else -1) * c * if i = 15 then 1 else -1) = c -/ split <;> simp
  --> ⊢ ∑ i ∈ t, c = 8 * c
  simp [show t.card=8 by decide]
 have PP : Pauli 8 fun x=>∑j∈t,s j*F j x := by
  intro a b n sp x
  --> a b : Fin 16;  n : a ≠ b;  sp : ↑a < 8 ↔ ↑b < 8;  x : Fin 16 → Space
  --> ⊢ (fun x => ∑ j ∈ t, s j * F j x) (x ∘ ⇑(Equiv.swap a b)) = -(fun x => ∑ j ∈ t, s j * F j x) x
  wlog a5:a≠15 generalizing a b
  --> this : ∀ (a b : Fin 16), a ≠ b → (↑a < 8 ↔ ↑b < 8) → a ≠ 15 → (fun x => ∑ j ∈ t, s j * F j x) (x ∘ ⇑(Equiv.swap a b)) = -(fun x => ∑ j ∈ t, s j * F j x) x
  --> a5 : ¬a ≠ 15
  · rw [Equiv.swap_comm]; /-> ⊢ (fun x => ∑ j ∈ t, s j * F j x) (x ∘ ⇑(Equiv.swap b a)) = -(fun x => ∑ j ∈ t, s j * F j x) x -/ exact this b a n.symm sp.symm (by omega)
  --> a5 : a ≠ 15
  beta_reduce
  --> ⊢ ∑ j ∈ t, s j * F j (x ∘ ⇑(Equiv.swap a b)) = -∑ j ∈ t, s j * F j x
  rw [←sum_neg_distrib]
  --> ⊢ ∑ j ∈ t, s j * F j (x ∘ ⇑(Equiv.swap a b)) = ∑ x_1 ∈ t, -(s x_1 * F x_1 x)
  refine sum_equiv (Equiv.swap a b) (by simp only [t,mem_filter,mem_univ,true_and]; clear * - sp; grind) fun j hj=>?_
  --> j : Fin 16;  hj : j ∈ t
  --> ⊢ s j * F j (x ∘ ⇑(Equiv.swap a b)) = -(s ((Equiv.swap a b) j) * F ((Equiv.swap a b) j) x)
  have j8:8≤j.val := (mem_filter.1 hj).2
  by_cases b5:b=15
  --> b5 : b = 15
  · subst b5
    --> n : a ≠ 15;  sp : ↑a < 8 ↔ ↑15 < 8
    --> ⊢ s j * F j (x ∘ ⇑(Equiv.swap a 15)) = -(s ((Equiv.swap a 15) j) * F ((Equiv.swap a 15) j) x)
    by_cases c:j=15
    --> c : j = 15
    · simp [c,s,F,a5]
    --> c : ¬j = 15
    by_cases d:j=a
    --> d : j = a
    · simp [d,s,F,a5,Function.comp_def]
    --> d : ¬j = a
    rw [Equiv.swap_apply_of_ne_of_ne d c,←mul_neg]
    --> ⊢ s j * F j (x ∘ ⇑(Equiv.swap a 15)) = s j * -F j x
    unfold F
    --> ⊢ s j * f ((x ∘ ⇑(Equiv.swap a 15)) ∘ ⇑(Equiv.swap j 15)) = s j * -f (x ∘ ⇑(Equiv.swap j 15))
    rw [←P j a d c a5 (by omega)]
    --> ⊢ … = s j * f ((x ∘ ⇑(Equiv.swap j 15)) ∘ ⇑(Equiv.swap j a))
    congr 2; funext k; apply congrArg x; clear * - c d a5; /-> k : Fin 16  ⊢ (Equiv.swap a 15) ((Equiv.swap j 15) k) = (Equiv.swap j 15) ((Equiv.swap j a) k) -/ grind
  --> b5 : ¬b = 15
  · have : s (Equiv.swap a b j)=s j := if_congr (by clear * - a5 b5; grind) rfl rfl
    rw [this,←mul_neg]; unfold F
    --> ⊢ s j * f ((x ∘ ⇑(Equiv.swap a b)) ∘ ⇑(Equiv.swap j 15)) = s j * -f (x ∘ ⇑(Equiv.swap ((Equiv.swap a b) j) 15))
    rw [←P a b n a5 b5 sp]
    --> ⊢ … = s j * f (… ∘ ⇑(Equiv.swap a b))
    congr 2; funext k; apply congrArg x; clear * - a5 b5; /-> k : Fin 16  ⊢ (Equiv.swap a b) ((Equiv.swap j 15) k) = (Equiv.swap ((Equiv.swap a b) j) 15) ((Equiv.swap a b) k) -/ grind
 have H := hE (fun x=>∑j∈t,s j*F j x) (by clear_value F; fun_prop) PP
 --> H : E * ∫ (x : Fin 16 → Space), (∑ j ∈ t, s j * F j x) ^ 2 ≤ (MM 16).energy fun x => ∑ j ∈ t, s j * F j x
 simp only [sq] at H
 --> H : E * ∫ (x : Fin 16 → Space), (∑ j ∈ t, s j * F j x) * ∑ j ∈ t, s j * F j x ≤ …
 rw [←form_self,form_sum_sum (reg 16).weight t t s s (fun j _=>(T j).trial) (fun j _=>(T j).trial),
  integral_sum_mul_sum t t s s (fun i _ j _=>(T j).integrable_mul (T i).smooth.continuous),K _ (∫ x,f x^2),K _ ((MM 16).energy f)] at H
 --> H : E * (8 * ∫ (x : Config 16), f x ^ 2) ≤ 8 * (MM 16).energy f
 · linarith
 --> H : E * (8 * ∫ (x : Config 16), f x ^ 2) ≤ ∑ i ∈ t, ∑ j ∈ t, s i * form (MM 16) (F i) (F j) * s j
 --> ⊢ ∀ (i : Fin 16), form (MM 16) (F i) (F i) = (MM 16).energy f
 · intro i
   --> i : Fin 16
   rw [form_self,een (T i),een hf]
   --> ⊢ ∑ i_1, (∫ (x : Config 16), gradSqOf i_1 (F i) x) / 2 + ∫ (x : Fin 16 → Space), (MM 16).potential x * F i x ^ 2 = ∑ i, (∫ (x : Config 16), gradSqOf i f x) / 2 + ∫ (x : Fin 16 → Space), (MM 16).potential x * f x ^ 2
   congr 1
   --> ⊢ ∑ i_1, (∫ (x : Config 16), gradSqOf i_1 (F i) x) / 2 = ∑ i, (∫ (x : Config 16), gradSqOf i f x) / 2
   · rw [←Equiv.sum_comp (Equiv.swap i 15)]
     --> ⊢ ∑ i_1, (∫ (x : Config 16), gradSqOf ((Equiv.swap i 15) i_1) (F i) x) / 2 = …
     refine sum_congr rfl fun j _=>?_
     --> j : Fin 16;  x✝ : j ∈ univ
     --> ⊢ (∫ (x : Config 16), gradSqOf ((Equiv.swap i 15) j) (F i) x) / 2 = (∫ (x : Config 16), gradSqOf j f x) / 2
     rw [←integral_relabel (Equiv.swap i 15) (gradSqOf j f)]
     --> ⊢ … = (∫ (x : Config 16), gradSqOf j f (x ∘ ⇑(Equiv.swap i 15))) / 2
     simp only [gradSqOf,F,pd_relabel]
   --> ⊢ ∫ (x : Fin 16 → Space), (MM 16).potential x * F i x ^ 2 = ∫ (x : Fin 16 → Space), (MM 16).potential x * f x ^ 2
   · symm; rw [←integral_relabel (Equiv.swap i 15)]; /-> ⊢ ∫ (x : Config 16), (MM 16).potential (x ∘ ⇑(Equiv.swap i 15)) * f (x ∘ ⇑(Equiv.swap i 15)) ^ 2 = … -/ simp only [molecule_potential_comp,F]
 --> H : E * (8 * ∫ (x : Config 16), f x ^ 2) ≤ ∑ i ∈ t, ∑ j ∈ t, s i * form (MM 16) (F i) (F j) * s j
 --> ⊢ ∀ (i j : Fin 16), i ≠ j → form (MM 16) (F i) (F j) = 0
 · intro i j n
   --> i j : Fin 16;  n : i ≠ j
   refine integral_eq_zero_of_ae (.of_forall fun x=>?_)
   --> x : Config 16
   --> ⊢ (fun x => ∑ i_1, ∑ k, pd (unitOf i_1 k) (F i) x * pd (unitOf i_1 k) (F j) x / (2 * (MM 16).mass i_1) + (MM 16).potential x * (F i x * F j x)) x = 0 x
   rcases le_total ‖x i‖ ‖x j‖ with l|l
   --> l : ‖x i‖ ≤ ‖x j‖
   · simp [Z i j n x l]
   --> l : ‖x j‖ ≤ ‖x i‖
   · simp [Z j i n.symm x l]
 --> H : E * ∑ i ∈ t, ∑ j ∈ t, (s i * ∫ (x : Config 16), F i x * F j x) * s j ≤ ∑ i ∈ t, ∑ j ∈ t, s i * form (MM 16) (F i) (F j) * s j
 --> ⊢ ∀ (i : Fin 16), ∫ (x : Config 16), F i x * F i x = ∫ (x : Config 16), f x ^ 2
 · intro i; simp only [←sq]; /-> i : Fin 16  ⊢ ∫ (x : Config 16), F i x ^ 2 = ∫ (x : Config 16), f x ^ 2 -/ exact integral_relabel _ (fun x=>f x^2)
 --> H : E * ∑ i ∈ t, ∑ j ∈ t, (s i * ∫ (x : Config 16), F i x * F j x) * s j ≤ ∑ i ∈ t, ∑ j ∈ t, s i * form (MM 16) (F i) (F j) * s j
 --> ⊢ ∀ (i j : Fin 16), i ≠ j → ∫ (x : Config 16), F i x * F j x = 0
 · intro i j n
   --> i j : Fin 16;  n : i ≠ j
   refine integral_eq_zero_of_ae (.of_forall fun x=>?_)
   --> x : Config 16  ⊢ (fun x => F i x * F j x) x = 0 x
   rcases le_total ‖x i‖ ‖x j‖ with l|l
   --> l : ‖x i‖ ≤ ‖x j‖
   · simp [Z i j n x l]
   --> l : ‖x j‖ ≤ ‖x i‖
   · simp [Z j i n.symm x l]
lemma far (R:ℝ) : ∃g:Space→ℝ,Test g ∧ (∃y,g y≠0) ∧ (∫ y,gradSq g y)≤1e-6*∫ y,g y^2 ∧ ∀y,g y≠0→R≤‖y‖ := by
 let b:ContDiffBump (0:Space) := ⟨1,2,by norm_num,by norm_num⟩
 obtain ⟨u,hu,u0⟩ : ∃u:Space→ℝ,Test u ∧ u 0=1 := ⟨b,⟨b.contDiff,b.hasCompactSupport⟩,b.one_of_mem_closedBall (by simp [b])⟩
 have p:0<∫ y,u y^2 := integral_pos_of_integrable_nonneg_nonzero (x:=0) (hu.smooth.continuous.pow 2) (by fun_prop) (fun _=>sq_nonneg _) (by simp [u0])
 obtain ⟨c,c0,hc⟩ := exists_pos_mul_lt (show 0<1e-6*∫ y,u y^2 by positivity) (∫ y,gradSq u y)
 --> c : ℝ;  c0 : 0 < c;  hc : (∫ (y : Space), gradSq u y) * c < 1e-6 * ∫ (y : Space), u y ^ 2
 have t := Real.sqrt_pos.2 c0
 --> t : 0 < √c
 obtain ⟨r,hr⟩ := hu.compact.isCompact.isBounded.exists_norm_le
 --> r : ℝ;  hr : ∀ x ∈ tsupport u, ‖x‖ ≤ r
 obtain ⟨a,ha⟩ := NormedSpace.exists_lt_norm ℝ Space (r+√c*R)
 --> a : Space;  ha : r + √c * R < ‖a‖
 have S := similarity₁ (.refl ℝ Space) a t
 --> S : ∀ (f : Space → ℝ), ∫ (y : Space), f (√c • (LinearIsometryEquiv.refl ℝ Space) y + a) = (∫ (y : Space), f y) / √c ^ 3 ∧ (Test f → Test fun y => f (√c • (LinearIsometryEquiv.refl ℝ Space) y + a)) ∧ ∀ (y : Space), gradSq (fun y => f (√c • (LinearIsometryEquiv.refl ℝ Space) y + a)) y = √c ^ 2 * gradSq f (√c • (LinearIsometryEquiv.refl ℝ Space) y + a)
 simp only [LinearIsometryEquiv.coe_refl,id] at S
 --> S : ∀ (f : Space → ℝ), ∫ (y : Space), f (√c • y + a) = (∫ (y : Space), f y) / √c ^ 3 ∧ (Test f → Test fun y => f (√c • y + a)) ∧ ∀ (y : Space), gradSq (fun y => f (√c • y + a)) y = √c ^ 2 * gradSq f (√c • y + a)
 refine ⟨_,(S u).2.1 hu,⟨(√c)⁻¹• -a,by simp [smul_smul,t.ne',u0]⟩,?_,fun y hy=>?_⟩
 --> ⊢ ∫ (y : Space), gradSq (fun y => u (√c • y + a)) y ≤ 1e-6 * ∫ (y : Space), u (√c • y + a) ^ 2
 · simp only [(S u).2.2]
   --> ⊢ ∫ (y : Space), √c ^ 2 * gradSq u (√c • y + a) ≤ 1e-6 * ∫ (y : Space), u (√c • y + a) ^ 2
   rw [integral_const_mul,(S _).1,(S fun y=>u y^2).1,Real.sq_sqrt c0.le,←mul_div_assoc,←mul_div_assoc]
   --> ⊢ (c * ∫ (y : Space), gradSq u y) / √c ^ 3 ≤ (1e-6 * ∫ (y : Space), u y ^ 2) / √c ^ 3
   exact div_le_div_of_nonneg_right (by linarith) (by positivity)
 --> y : Space;  hy : u (√c • y + a) ≠ 0
 · have := hr _ (subset_tsupport _ hy)
   --> this : ‖√c • y + a‖ ≤ r
   have q := norm_sub_le (√c•y+a) (√c•y)
   --> q : ‖√c • y + a - √c • y‖ ≤ ‖√c • y + a‖ + ‖√c • y‖
   rw [add_sub_cancel_left,norm_smul,Real.norm_of_nonneg t.le] at q
   --> q : ‖a‖ ≤ ‖√c • y + a‖ + √c * ‖y‖
   nlinarith
noncomputable def SL := Slice.several (Fin.castSucc (n:=15)) (Fin.castSucc_injective _)
lemma slg (x) : SL.get x=fun i=>x i.castSucc := rfl
lemma slp (x y) (i:Fin 15) : SL.put x y i.castSucc=y i := by
 have : SL.get (SL.put x y)=y := by rw [Slice.put,map_add,SL.get_embed]; /-> ⊢ SL.get x + (y - SL.get x) = y -/ abel
 exact congrFun this i
lemma sll (x y) : SL.put x y 15=x 15 := by
 have : ∀i:Fin 15,(15:Fin 16)≠i.castSucc := by decide
 simp [SL,Slice.put,Slice.several,Slice.one,Pi.single_apply,this]
noncomputable def QQ (f:Config 16→ℝ) := ∑i:Fin 15,(∫ x,gradSqOf i.castSucc f x)/2+∫ x,(MM 15).potential (SL.get x)*f x^2
lemma lif {f} (h:Test f) : SL.Lifts f (MM 15).energy (QQ f) := by
 have a (i:Fin 15) := (lifts_gradSqOf h (Fin.castSucc_injective 15) i (w:=fun _=>1) (by fun_prop)).div_const 2
 --> a : ∀ (i : Fin 15), (Slice.several Fin.castSucc ⋯).Lifts f (fun u => (∫ (y : Config 15), 1 * gradSqOf i u y) / 2) ((∫ (x : Config (15 + 1)), 1 * gradSqOf i.castSucc f x) / 2)
 have b := (Slice.Lifts.sum univ fun i _=>a i).add (SL.lifts_mean h.rapid (reg 15).weight)
 --> b : (Slice.several Fin.castSucc ⋯).Lifts f (fun u => ∑ a, (∫ (y : Config 15), 1 * gradSqOf a u y) / 2 + ∫ (y : Config 15), (MM 15).potential y * u y ^ 2) (∑ a, (∫ (x : Config (15 + 1)), 1 * gradSqOf a.castSucc f x) / 2 + ∫ (x : Config (15 + 1)), (MM 15).potential (SL.get x) * f x ^ 2)
 simp only [one_mul] at b
 --> b : … f (fun u => ∑ x, (∫ (y : Config 15), gradSqOf x u y) / 2 + …) (∑ x, (∫ (x_1 : Config (15 + 1)), gradSqOf x.castSucc f x_1) / 2 + …)
 unfold Slice.Lifts
 --> ⊢ Integrable (fun x => (MM 15).energy fun y => f (SL.put x y)) SL.rest ∧ ∫ (x : Config (15 + 1)), (MM 15).energy fun y => f (SL.put x y) ∂SL.rest = QQ f
 simp only [een (SL.test h _)]
 --> ⊢ Integrable (fun x => ∑ i, (∫ (x_1 : Config 15), gradSqOf i (fun y => f (SL.put x y)) x_1) / 2 + ∫ (x_1 : Fin 15 → Space), (MM 15).potential x_1 * f (SL.put x x_1) ^ 2) SL.rest ∧ ∫ (x : Config (15 + 1)), ∑ i, (∫ (x_1 : Config 15), gradSqOf i (fun y => f (SL.put x y)) x_1) / 2 + ∫ (x_1 : Fin 15 → Space), (MM 15).potential x_1 * f (SL.put x x_1) ^ 2 ∂SL.rest = QQ f
 exact b
end
end

-- Module Main
theorem Facts.A (h : _root_.Facts) : A.Facts :=
  ⟨h.1, h.2.1, trivial⟩
section
section
open QM Finset Numerics
noncomputable def rep (x:Config 16) : ℝ := ∑i:Fin 15,1/‖x 15-x i.castSucc‖
lemma pot (x) : (MM 15).potential (SL.get x)=(MM 16).potential x-(rep x+vv (x 15)) := by
 have v : (nuclei.map fun n=>n.1/‖x 15-n.2‖).sum= -vv (x 15) := by
  rw [show nuclei=nucleiOf 6 ZZ XX from rfl,sum_nucleiOf,vv,neg_neg]; /-> ⊢ ∑ a ∈ range 6, (ZZ a, !₂[XX a 0, XX a 1, XX a 2]).1 / ‖x 15 - (ZZ a, !₂[XX a 0, XX a 1, XX a 2]).2‖ = ∑ a ∈ range 6, ZZ a / ‖x 15 - RR a‖ -/ rfl
 simp only [molecule,coulomb,slg]
 --> ⊢ ∑ x_1, (∑ x_2 < x_1, 1 / ‖x x_1.castSucc - x x_2.castSucc‖ - (List.map (fun n => n.1 / ‖x x_1.castSucc - n.2‖) nuclei).sum) + nuclearRepulsion nuclei = ∑ i, (∑ j < i, 1 / ‖x i - x j‖ - (List.map (fun n => n.1 / ‖x i - n.2‖) nuclei).sum) + nuclearRepulsion nuclei - (rep x + vv (x 15))
 rw [Fin.sum_univ_castSucc (n:=15),Fin.Iio_last_eq_map]
 --> ⊢ … = ∑ i, (∑ j < i.castSucc, 1 / ‖x i.castSucc - x j‖ - (List.map (fun n => n.1 / ‖x i.castSucc - n.2‖) nuclei).sum) + (∑ j ∈ map Fin.castSuccEmb univ, 1 / ‖x (Fin.last 15) - x j‖ - (List.map (fun n => n.1 / ‖x (Fin.last 15) - n.2‖) nuclei).sum) + nuclearRepulsion nuclei - (rep x + vv (x 15))
 simp only [Fin.sum_Iio_castSucc,sum_map,show Fin.last 15=15 from rfl,v,rep,Fin.coe_castSuccEmb]
 --> ⊢ … = ∑ x_1, (∑ x_2 < x_1, 1 / ‖x x_1.castSucc - x x_2.castSucc‖ - (List.map (fun n => n.1 / ‖x x_1.castSucc - n.2‖) nuclei).sum) + (∑ x_1, 1 / ‖x 15 - x x_1.castSucc‖ - -vv (x 15)) + nuclearRepulsion nuclei - (∑ i, 1 / ‖x 15 - x i.castSucc‖ + vv (x 15))
 ring
@[fun_prop] lemma wr : Weight rep := by unfold rep; fun_prop
lemma spl {f} (h:Test f) : (MM 16).energy f=QQ f+(∫ x,gradSqOf 15 f x)/2+∫ x,(rep x+vv (x 15))*f x^2 := by
 have w := (reg 16).weight
 --> w : Weight (MM 16).potential
 rw [een h,Fin.sum_univ_castSucc]
 --> ⊢ ∑ i, (∫ (x : Config 16), gradSqOf i.castSucc f x) / 2 + (∫ (x : Config 16), gradSqOf (Fin.last 15) f x) / 2 + ∫ (x : Fin 16 → Space), (MM 16).potential x * f x ^ 2 = …
 simp only [QQ,pot,sub_mul,show Fin.last 15=15 from rfl]
 --> ⊢ … + … + ∫ (x : Fin 16 → Space), (MM 16).potential x * f x ^ 2 = (∑ i, (∫ (x : Config (15 + 1)), gradSqOf i.castSucc f x) / 2 + ∫ (x : Config (15 + 1)), (MM 16).potential x * f x ^ 2 - (rep x + vv (x 15)) * f x ^ 2) + (∫ (x : Config 16), gradSqOf 15 f x) / 2 + …
 rw [integral_sub (by fun_prop) (by unfold vv; fun_prop)]; /-> ⊢ … = … + ((∫ (a : Config (15 + 1)), (MM 16).potential a * f a ^ 2) - ∫ (a : Config (15 + 1)), (rep a + vv (a 15)) * f a ^ 2) + … + … -/ ring
lemma gnd (n) : AtLeast (MM n) (MM n).groundEnergy := (reg n).le_groundEnergy_iff.1 le_rfl
lemma upp (h:A.Facts) : (MM 15).groundEnergy-16.9305≤(MM 16).groundEnergy := by
 refine (reg 16).le_groundEnergy_iff.2 fun f hf P=>?_
 --> f : (Fin 16 → Space) → ℝ;  hf : Test f;  P : (MM 16).Allowed f
 --> ⊢ ((MM 15).groundEnergy - 16.9305) * ∫ (x : Fin 16 → Space), f x ^ 2 ≤ (MM 16).energy f
 have a := ((SL.lifts_sq hf.rapid).const_mul (MM 15).groundEnergy).le (lif hf) fun x=>gnd 15 _ (SL.test hf x) (Slice.several_pauli _ P x fun _ _ h=>h)
 --> a : (MM 15).groundEnergy * ∫ (x : Config (15 + 1)), f x ^ 2 ≤ QQ f
 have b := lift₁ (t:=(∅:Finset ℕ)) (M:=0) (f:=0) (e:= -16.9305) hf 15 wv (by simp) (fun u hu=>by simpa using oneb h u hu)
 --> b : -16.9305 * ∫ (x : Config 16), f x ^ 2 ≤ ((∫ (x : Config 16), gradSqOf 15 f x) / 2 + ∫ (x : Config 16), vv (x 15) * f x ^ 2) + ∑ a ∈ ∅, ∑ b ∈ ∅, 0 a b * rdm₁ f 15 (0 a) (0 b)
 have c : ∫ x,vv (x 15)*f x^2≤∫ x,(rep x+vv (x 15))*f x^2 := integral_mono (by unfold vv; fun_prop) (by unfold vv; fun_prop) fun x=>
  mul_le_mul_of_nonneg_right (le_add_of_nonneg_left (by unfold rep; positivity)) (sq_nonneg _)
 rw [sum_empty] at b
 --> b : -16.9305 * ∫ (x : Config 16), f x ^ 2 ≤ ((∫ (x : Config 16), gradSqOf 15 f x) / 2 + ∫ (x : Config 16), vv (x 15) * f x ^ 2) + 0
 rw [spl hf]; /-> ⊢ … ≤ QQ f + (∫ (x : Config 16), gradSqOf 15 f x) / 2 + ∫ (x : Config 16), (rep x + vv (x 15)) * f x ^ 2 -/ linarith
lemma low (h:A.Facts) : (MM 16).groundEnergy-2e-6≤(MM 15).groundEnergy := by
 refine (reg 15).le_groundEnergy_iff_states.2 fun u ⟨sm,cp,P,N⟩=>?_
 --> u : (Fin 15 → Space) → ℝ;  x✝ : (MM 15).IsState u;  sm : ContDiff ℝ (↑⊤) u;  cp : HasCompactSupport u
 --> P : (MM 15).Allowed u;  N : ∫ (x : Fin 15 → Space), u x ^ 2 = 1
 --> ⊢ (MM 16).groundEnergy - 2e-6 ≤ (MM 15).energy u
 have hu:Test u := ⟨sm,cp⟩
 obtain ⟨R,hR⟩ := cp.isCompact.isBounded.exists_norm_le
 --> R : ℝ;  hR : ∀ x ∈ tsupport u, ‖x‖ ≤ R
 obtain ⟨g,hg,⟨y,hy⟩,K,D⟩ := far (R+15e6)
 --> g : Space → ℝ;  hg : Test g;  y : Space;  hy : g y ≠ 0
 --> K : ∫ (y : Space), gradSq g y ≤ 1e-6 * ∫ (y : Space), g y ^ 2
 --> D : ∀ (y : Space), g y ≠ 0 → R + 15e6 ≤ ‖y‖
 obtain ⟨r,hr⟩ := hg.compact.isCompact.isBounded.exists_norm_le
 --> r : ℝ;  hr : ∀ x ∈ tsupport g, ‖x‖ ≤ r
 let f (x:Config 16) := g (x 15)*u (SL.get x)
 have n (x) (c:f x≠0) (i:Fin 15) : ‖x i.castSucc‖≤R := (norm_le_pi_norm (SL.get x) i).trans (hR _ (subset_tsupport _ (right_ne_zero_of_mul c)))
 have hf:Test f := by
  refine ⟨(hg.smooth.comp (by fun_prop)).mul (sm.comp SL.get.contDiff),.intro (isCompact_closedBall 0 (max R r)) fun x=>not_imp_comm.1 fun c=>?_⟩
  --> x : Config 16;  c : ¬f x = 0  ⊢ x ∈ Metric.closedBall 0 (max R r)
  rw [mem_closedBall_zero_iff,pi_norm_le_iff_of_nonempty]
  --> ⊢ ∀ (b : Fin 16), ‖x b‖ ≤ max R r
  exact Fin.lastCases (le_max_of_le_right (hr _ (subset_tsupport _ (left_ne_zero_of_mul c)))) fun i=>le_max_of_le_left (n x c i)
 obtain ⟨z,hz⟩ : ∃z,u z≠0 := by by_contra! c; /-> c : ∀ (z : Fin 15 → Space), u z = 0  ⊢ False -/ simp [c] at N
 have fp (x z) : f (SL.put x z)=g (x 15)*u z := by simp only [f,sll,slg,slp]
 have p:0<∫ x,f x^2 := integral_pos_of_integrable_nonneg_nonzero (x:=SL.put (fun _=>y) z) (hf.smooth.continuous.pow 2) (by clear_value f; fun_prop) (fun _=>sq_nonneg _) (by simp [fp,hy,hz])
 have a := anti f hf _ (gnd 16) (by
  --> ⊢ ∀ (a b : Fin 16), a ≠ b → a ≠ 15 → b ≠ 15 → (↑a < 8 ↔ ↑b < 8) → ∀ (x : Fin 16 → Space), f (x ∘ ⇑(Equiv.swap a b)) = -f x
  intro a b ab a5 b5 sp x
  --> a b : Fin 16;  ab : a ≠ b;  a5 : a ≠ 15;  b5 : b ≠ 15;  sp : ↑a < 8 ↔ ↑b < 8;  x : Fin 16 → Space
  obtain ⟨i,rfl⟩ := Fin.exists_castSucc_eq.2 a5
  --> i : Fin 15;  ab : i.castSucc ≠ b;  a5 : i.castSucc ≠ 15;  sp : ↑i.castSucc < 8 ↔ ↑b < 8
  --> ⊢ f (x ∘ ⇑(Equiv.swap i.castSucc b)) = -f x
  obtain ⟨j,rfl⟩ := Fin.exists_castSucc_eq.2 b5
  --> j : Fin 15;  b5 : j.castSucc ≠ 15;  ab : i.castSucc ≠ j.castSucc
  --> sp : ↑i.castSucc < 8 ↔ ↑j.castSucc < 8  ⊢ f (x ∘ ⇑(Equiv.swap i.castSucc j.castSucc)) = -f x
  unfold f
  --> ⊢ g (… 15) * u (SL.get (x ∘ ⇑(Equiv.swap i.castSucc j.castSucc))) = -(g (x 15) * u (SL.get x))
  rw [←mul_neg,←P i j (fun e=>ab (e▸rfl)) sp]
  --> ⊢ … = g (x 15) * u (SL.get x ∘ ⇑(Equiv.swap i j))
  simp only [slg,Function.comp_def,Equiv.swap_apply_of_ne_of_ne a5.symm b5.symm,(Fin.castSucc_injective 15).swap_apply]) 0 (by
  --> ⊢ ∀ (x : Config 16), f x ≠ 0 → ∀ (i : Fin 16), i ≠ 15 → ‖x i‖ + 1 ≤ ‖x 15‖
  intro x c a a5
  --> x : Config 16;  c : f x ≠ 0;  a : Fin 16;  a5 : a ≠ 15  ⊢ ‖x a‖ + 1 ≤ ‖x 15‖
  obtain ⟨i,rfl⟩ := Fin.exists_castSucc_eq.2 a5
  --> i : Fin 15;  a5 : i.castSucc ≠ 15  ⊢ ‖x i.castSucc‖ + 1 ≤ ‖x 15‖
  linarith [n x c i,D _ (left_ne_zero_of_mul c)])
 --> a : (MM 16).groundEnergy * ∫ (x : Config 16), f x ^ 2 ≤ (MM 16).energy f
 have b := (lif hf).le ((SL.lifts_sq hf.rapid).const_mul ((MM 15).energy u)) fun x=>by
  --> x : Config (15 + 1)
  --> ⊢ ((MM 15).energy fun y => f (SL.put x y)) ≤ (MM 15).energy u * ∫ (y : Config 15), (fun y => f (SL.put x y)) y ^ 2
  have S := form_sum_sum (u:=fun _:Unit=>u) (w:=fun _:Unit=>u) (reg 15).weight {()} {()} (fun _=>g (x 15)) (fun _=>g (x 15)) (fun _ _=>hu.trial) (fun _ _=>hu.trial)
  --> S : (form (MM 15) (fun x_1 => ∑ i ∈ {()}, g (x 15) * u x_1) fun x_1 => ∑ j ∈ {()}, g (x 15) * u x_1) = ∑ i ∈ {()}, ∑ j ∈ {()}, g (x 15) * form (MM 15) u u * g (x 15)
  simp only [sum_singleton,form_self] at S
  --> S : ((MM 15).energy fun x_1 => g (x 15) * u x_1) = g (x 15) * (MM 15).energy u * g (x 15)
  simp only [fp,S,mul_pow,integral_const_mul,N]; /-> ⊢ g (x 15) * (MM 15).energy u * g (x 15) ≤ (MM 15).energy u * (g (x 15) ^ 2 * 1) -/ linarith
 --> b : QQ f ≤ (MM 15).energy u * ∫ (x : Config (15 + 1)), f x ^ 2
 have c := (lifts_gradSq hf 15 (w:=fun _=>1) (by fun_prop)).le (((Slice.one 15).lifts_sq hf.rapid).const_mul 1e-6) fun x=>by
  --> x : Config 16
  --> ⊢ ∫ (y : Space), 1 * gradSq (fun y => f ((Slice.one 15).put x y)) y ≤ 1e-6 * ∫ (y : Space), (fun y => f ((Slice.one 15).put x y)) y ^ 2
  have ne : ∀i:Fin 15,i.castSucc≠(15:Fin 16) := by decide
  have e (y) : f ((Slice.one 15).put x y)=u (SL.get x)*g y := by simp [f,slg,ne,mul_comm]
  have dg : Differentiable ℝ g := hg.smooth.differentiable (by simp)
  have d (c:ℝ) (y) : gradSq (fun y=>c*g y) y=c^2*gradSq g y := by
   simp (disch:=fun_prop) only [gradSq,pd_const_mul,mul_pow,mul_sum]
  simp only [e,d,one_mul,mul_pow,integral_const_mul]
  --> ⊢ u (SL.get x) ^ 2 * ∫ (a : Space), gradSq g a ≤ 1e-6 * (u (SL.get x) ^ 2 * ∫ (a : Space), g a ^ 2)
  linear_combination u (SL.get x)^2*K
 --> c : ∫ (x : Config 16), 1 * gradSqOf 15 f x ≤ 1e-6 * ∫ (x : Config 16), f x ^ 2
 have d : ∫ x,(rep x+vv (x 15))*f x^2≤∫ x,1e-6*f x^2 := by
  refine integral_mono (by clear_value f; unfold vv; fun_prop) (by clear_value f; fun_prop) fun x=>?_
  --> x : Config 16  ⊢ (rep x + vv (x 15)) * f x ^ 2 ≤ 1e-6 * f x ^ 2
  by_cases c:f x=0
  --> c : f x = 0
  · simp [c]
  --> c : ¬f x = 0
  refine mul_le_mul_of_nonneg_right ?_ (sq_nonneg _)
  --> ⊢ rep x + vv (x 15) ≤ 1e-6
  have v:vv (x 15)≤0 := neg_nonpos.2 (sum_nonneg fun a ha=>div_nonneg (h.1 a (mem_range.1 ha)).2.1.le (norm_nonneg _))
  have q:rep x≤∑i:Fin 15,(1/15e6:ℝ) := sum_le_sum fun i _=>one_div_le_one_div_of_le (by norm_num) (by
   --> i : Fin 15;  x✝ : i ∈ univ  ⊢ 15e6 ≤ ‖x 15 - x i.castSucc‖
   linarith [n x c i,D _ (left_ne_zero_of_mul c),norm_sub_norm_le (x 15) (x i.castSucc)])
  norm_num at q; /-> q : rep x ≤ 1 / 1000000 -/ linarith
 rw [integral_const_mul] at d
 --> d : ∫ (x : Config 16), (rep x + vv (x 15)) * f x ^ 2 ≤ 1e-6 * ∫ (a : Config 16), f a ^ 2
 simp only [one_mul] at c
 --> c : ∫ (x : Config 16), gradSqOf 15 f x ≤ 1e-6 * ∫ (x : Config 16), f x ^ 2
 rw [spl hf] at a
 --> a : … ≤ QQ f + (∫ (x : Config 16), gradSqOf 15 f x) / 2 + ∫ (x : Config 16), (rep x + vv (x 15)) * f x ^ 2
 exact le_of_mul_le_mul_right (by linarith) p
end
theorem main : Facts → Claim (-0.000002) ∧ ¬Claim (16.93051) := fun h => by
 --> ⊢ Claim (-2e-6) ∧ ¬Claim 16.93051
 have a := upp h.A
 --> a : (MM 15).groundEnergy - 16.9305 ≤ (MM 16).groundEnergy
 have b := low h.A
 --> b : (MM 16).groundEnergy - 2e-6 ≤ (MM 15).groundEnergy
 unfold MM at a b
 --> a : (molecule 15 8 nuclei).groundEnergy - 16.9305 ≤ (molecule 16 8 nuclei).groundEnergy
 --> b : (molecule 16 8 nuclei).groundEnergy - 2e-6 ≤ (molecule 15 8 nuclei).groundEnergy
 unfold Claim quantity
 --> ⊢ -2e-6 ≤ (molecule 15 8 nuclei).groundEnergy - (molecule 16 8 nuclei).groundEnergy ∧ ¬16.93051 ≤ (molecule 15 8 nuclei).groundEnergy - (molecule 16 8 nuclei).groundEnergy
 exact ⟨by linarith,by intro c; /-> c : 16.93051 ≤ (molecule 15 8 nuclei).groundEnergy - (molecule 16 8 nuclei).groundEnergy  ⊢ False -/ linarith⟩
end
```
